# The shift of B₂NH₂⁺ in a plasma: bounds proved in Lean

## Problem

I want rigorous lower and upper bounds on the change in the ground-state energy of the ion B₂NH₂⁺ (SMILES [B+]=NB) in a distorted geometry when it is put in a plasma, in hartree. Between every two charges, 1/r becomes exp(−μr)/r, as in Debye's theory, with μ = 0.041 per bohr. The change is the energy with this screening minus that without it. Otherwise the Hamiltonian is the nonrelativistic Coulomb one, with fixed point nuclei, and the energy includes their repulsion. The Lean file below gives their positions in bohr.

## Result

The exact value is between -11.20652602 and 2.43950001.

## The claim in Lean 4

```lean
import Mathlib

open MeasureTheory

abbrev Space := EuclideanSpace ℝ (Fin 3)

/-- `N` quantum particles: their masses, their potential energy, and a condition on their wave function. -/
structure Particles (N : ℕ) where
  mass : Fin N → ℝ
  potential : (Fin N → Space) → ℝ
  Allowed : ((Fin N → Space) → ℝ) → Prop

def Particles.IsState {N : ℕ} (S : Particles N) (ψ : (Fin N → Space) → ℝ) : Prop :=
  ContDiff ℝ (⊤ : ℕ∞) ψ ∧ HasCompactSupport ψ ∧ S.Allowed ψ ∧ ∫ x, ψ x ^ 2 = 1

noncomputable def kinetic {N : ℕ} (mass : Fin N → ℝ) (ψ : (Fin N → Space) → ℝ)
    (x : Fin N → Space) : ℝ :=
  ∑ i, ∑ k, fderiv ℝ ψ x (Pi.single i (EuclideanSpace.single k 1)) ^ 2 / (2 * mass i)

noncomputable def Particles.energy {N : ℕ} (S : Particles N) (ψ : (Fin N → Space) → ℝ) : ℝ :=
  ∫ x, (kinetic S.mass ψ x + S.potential x * ψ x ^ 2)

noncomputable def Particles.groundEnergy {N : ℕ} (S : Particles N) : ℝ :=
  sInf (S.energy '' {ψ | S.IsState ψ})

/-- The Pauli principle for electrons, of which the first `up` have spin up and the rest spin down. -/
def Pauli {N : ℕ} (up : ℕ) (ψ : (Fin N → Space) → ℝ) : Prop :=
  ∀ i j : Fin N, i ≠ j → (i.val < up ↔ j.val < up) → ∀ x, ψ (x ∘ Equiv.swap i j) = -ψ x

/-- The Coulomb energy of electrons at `x`, among nuclei given as (charge, position). -/
noncomputable def coulomb {N : ℕ} (nuclei : List (ℝ × Space)) (x : Fin N → Space) : ℝ :=
  ∑ i, ((∑ j ∈ Finset.Iio i, 1 / ‖x i - x j‖) - (nuclei.map fun n => n.1 / ‖x i - n.2‖).sum)

/-- The Coulomb repulsion of the nuclei, with each pair counted once. -/
noncomputable def nuclearRepulsion : List (ℝ × Space) → ℝ
  | [] => 0
  | n :: rest => (rest.map fun m => n.1 * m.1 / ‖n.2 - m.2‖).sum + nuclearRepulsion rest

/-- `N` electrons, `up` of them with spin up, among fixed nuclei. -/
noncomputable def molecule (N up : ℕ) (nuclei : List (ℝ × Space)) : Particles N where
  mass _ := 1
  potential x := coulomb nuclei x + nuclearRepulsion nuclei
  Allowed := Pauli up

/-- The same particles, with a further condition on their wave function. -/
def Particles.restrict {N : ℕ} (S : Particles N) (P : ((Fin N → Space) → ℝ) → Prop) : Particles N :=
  { S with Allowed := fun ψ => S.Allowed ψ ∧ P ψ }

/-- The same particles, with `V` added to their potential energy. -/
def Particles.perturb {N : ℕ} (S : Particles N) (V : (Fin N → Space) → ℝ) : Particles N :=
  { S with potential := fun x => S.potential x + V x }

/-- The energy levels, by the min-max principle. They are counted from 0, with multiplicity. -/
noncomputable def Particles.level {N : ℕ} (S : Particles N) (k : ℕ) : ℝ :=
  sInf {E | ∃ ψ : Fin (k + 1) → (Fin N → Space) → ℝ, ∀ c : Fin (k + 1) → ℝ, ∑ a, c a ^ 2 = 1 →
    S.IsState (∑ a, c a • ψ a) ∧ S.energy (∑ a, c a • ψ a) ≤ E}

noncomputable def mean {N : ℕ} (f ψ : (Fin N → Space) → ℝ) : ℝ :=
  ∫ x, f x * ψ x ^ 2

/-- The value of `A` in the ground state, or its least value if there are several: the lower limit of
`A ψ` as the energy of `ψ` tends to the lowest. -/
noncomputable def Particles.groundValue {N : ℕ} (S : Particles N) (A : ((Fin N → Space) → ℝ) → ℝ) : ℝ :=
  sSup {a | ∃ ε > 0, ∀ ψ, S.IsState ψ → S.energy ψ ≤ S.groundEnergy + ε → a ≤ A ψ}

/-- The repulsion of the nuclei, if two unit charges a distance `r` apart have the energy `v r`. -/
noncomputable def screenedRepulsion (v : ℝ → ℝ) : List (ℝ × Space) → ℝ
  | [] => 0
  | n :: rest => (rest.map fun m => n.1 * m.1 * v ‖n.2 - m.2‖).sum + screenedRepulsion v rest

/-- `molecule`, with `v r` in place of every `1 / r`. -/
noncomputable def screened (v : ℝ → ℝ) (N up : ℕ) (nuclei : List (ℝ × Space)) : Particles N where
  mass _ := 1
  potential x := screenedRepulsion v nuclei +
    ∑ i, ((∑ j ∈ Finset.Iio i, v ‖x i - x j‖) - (nuclei.map fun n => n.1 * v ‖x i - n.2‖).sum)
  Allowed := Pauli up

noncomputable def nuclei : List (ℝ × Space) :=
  [(5, !₂[-0.005, -0.093, -3.184]), (7, !₂[-0.005, 0.108, -0.535]), (5, !₂[0.074, -0.074, 2.57]),
   (1, !₂[-0.164, -1.862, 3.509]), (1, !₂[-0.142, 1.94, 3.308])]

noncomputable def quantity : ℝ :=
  (screened (fun r => Real.exp (-0.041 * r) / r) 18 9 nuclei).groundEnergy -
    (molecule 18 9 nuclei).groundEnergy

def Claim (bound : ℝ) : Prop :=
  bound ≤ quantity
```

## Numerical facts

These assertions were checked in ball arithmetic. The proof assumes them, as the proposition `Facts` about exact real numbers, with their definitions in the namespace `Numerics`. A body of `...` stands for an array in the certificate.

```python
def ff(r: Real) -> Real:
    return (1-exp(-0.041*r))/r
assert 35*ff(sqrt(7057602/1000000))+25*ff(sqrt(33115118/1000000))+35*ff(sqrt(9680390/1000000))+5*ff(sqrt(47950891/1000000))+7*ff(sqrt(20260117/1000000))+5*ff(sqrt(4135309/1000000))+5*ff(sqrt(46297922/1000000))+7*ff(sqrt(18143642/1000000))+5*ff(sqrt(4647496/1000000))+1*ff(sqrt(14496089/1000000)) <= 4.93352602
```

## Proof

Comments that start with `-->` or `/->` are Lean's own output: what is new in the first goal and its hypotheses before the next tactic, apart from very long entries. In them, … is a subterm that hasn't changed since that goal or hypothesis was last shown.

```lean
noncomputable section
open Real
section
variable {ι : Type} [Fintype ι]
def PD (K : ι → ι → ℝ) := ∀ q : ι → ℝ, 0  ≤  ∑ i, ∑ j, q i*q j*K i j
lemma pdiff (K : ι → ι → ℝ) (s : ∀ i j, K i j=K j i) : PD K ↔ (Matrix.of K).PosSemidef := by
  have h : (Matrix.of K).IsHermitian := by ext i j; /-> i j : ι  ⊢ (Matrix.of K).conjTranspose i j = Matrix.of K i j -/ simp [s j i]
  rw [Matrix.posSemidef_iff_dotProduct_mulVec, and_iff_right h]
  --> ⊢ PD K ↔ ∀ (x : ι → ℝ), 0 ≤ star x ⬝ᵥ (Matrix.of K).mulVec x
  simp [PD,dotProduct,Matrix.mulVec,Finset.mul_sum,mul_comm,mul_left_comm,mul_assoc]
lemma pe (K : ι → ι → ℝ) (s : ∀ i j, K i j=K j i) (h : PD K) (a : ι → ℝ) :
    PD fun i j => exp (a i+a j+K i j) := by
  have p (n : ℕ) : PD fun i j => K i j^n := by
    induction n with
    --> ⊢ PD fun i j => K i j ^ 0
    | zero => intro q; /-> q : ι → ℝ  ⊢ 0 ≤ ∑ i, ∑ j, q i * q j * (fun i j => K i j ^ 0) i j -/ simpa [← Finset.sum_mul_sum] using mul_self_nonneg (∑ i,q i)
    | succ n H =>
      --> H : PD fun i j => K i j ^ n  ⊢ PD fun i j => K i j ^ (n + 1)
      rw [pdiff _ (fun i j => by rw [s i j])] at H ⊢
      --> H : (Matrix.of fun i j => K i j ^ n).PosSemidef  ⊢ (Matrix.of fun i j => K i j ^ (n + 1)).PosSemidef
      exact H.hadamard ((pdiff K s).1 h)
  have e : PD fun i j => exp (K i j) := by
    intro q
    --> q : ι → ℝ  ⊢ 0 ≤ ∑ i, ∑ j, q i * q j * (fun i j => rexp (K i j)) i j
    rw [Real.exp_eq_exp_ℝ]
    --> ⊢ 0 ≤ ∑ i, ∑ j, q i * q j * (fun i j => NormedSpace.exp (K i j)) i j
    refine HasSum.nonneg (fun n => ?_) (hasSum_sum fun i _ => hasSum_sum fun j _ => (NormedSpace.expSeries_div_hasSum_exp (K i j)).mul_left (q i*q j))
    --> n : ℕ  ⊢ 0 ≤ ∑ i, ∑ i_1, q i * q i_1 * (K i i_1 ^ n / ↑n.factorial)
    simp only [← mul_div_assoc,← Finset.sum_div]
    --> ⊢ 0 ≤ (∑ i, ∑ i_1, q i * q i_1 * K i i_1 ^ n) / ↑n.factorial
    exact div_nonneg (p n q) (by positivity)
  intro q
  --> q : ι → ℝ  ⊢ 0 ≤ ∑ i, ∑ j, q i * q j * (fun i j => rexp (a i + a j + K i j)) i j
  refine (e fun i => q i*exp (a i)).trans_eq ?_
  --> ⊢ ∑ i, ∑ j, q i * rexp (a i) * (q j * rexp (a j)) * (fun i j => rexp (K i j)) i j = …
  simp only [exp_add]; congr! 2; /-> x✝¹ : ι;  a✝¹ : x✝¹ ∈ Finset.univ;  x✝ : ι;  a✝ : x✝ ∈ Finset.univ  ⊢ q x✝¹ * rexp (a x✝¹) * (q x✝ * rexp (a x✝)) * rexp (K x✝¹ x✝) = q x✝¹ * q x✝ * (rexp (a x✝¹) * rexp (a x✝) * rexp (K x✝¹ x✝)) -/ ring
def G (r t : ℝ) := (1-exp (-(r*t)^2))/t^2
lemma gn (t) : 0  ≤  G 1 t := div_nonneg (by simp [sq_nonneg]) (sq_nonneg _)
lemma gi : Integrable (G 1) := by
  refine (integrable_inv_one_add_sq.const_mul 2).mono' (Measurable.aestronglyMeasurable (by unfold G; fun_prop)) (.of_forall fun t => ?_)
  --> t : ℝ  ⊢ ‖G 1 t‖ ≤ 2 * (1 + t ^ 2)⁻¹
  rw [norm_of_nonneg (gn t)]
  --> ⊢ G 1 t ≤ 2 * (1 + t ^ 2)⁻¹
  by_cases h : t=0
  --> h : t = 0
  · simp [G,h]
  --> h : ¬t = 0
  rw [G,one_mul,← div_eq_mul_inv,div_le_div_iff₀ (by positivity) (by positivity)]
  --> ⊢ (1 - rexp (-t ^ 2)) * (1 + t ^ 2) ≤ 2 * t ^ 2
  nlinarith [add_one_le_exp (-t^2),mul_nonneg (exp_pos (-t^2)).le (sq_nonneg t)]
lemma gs (r : ℝ) (h : 0 ≤ r) : Integrable (G r) ∧ ∫ t,G r t = r*∫ t,G 1 t := by
  by_cases z : r=0
  --> z : r = 0
  · unfold G; /-> ⊢ Integrable (fun t => (1 - rexp (-(r * t) ^ 2)) / t ^ 2) volume ∧ ∫ (t : ℝ), (1 - rexp (-(r * t) ^ 2)) / t ^ 2 = r * ∫ (t : ℝ), (1 - rexp (-(1 * t) ^ 2)) / t ^ 2 -/ simp [z]
  --> z : ¬r = 0
  have e : G r = fun t => r^2*G 1 (r*t) := by
    ext t; unfold G; /-> t : ℝ  ⊢ (1 - rexp (-(r * t) ^ 2)) / t ^ 2 = r ^ 2 * ((1 - rexp (-(1 * (r * t)) ^ 2)) / (r * t) ^ 2) -/ field_simp
  rw [e]
  --> ⊢ Integrable (fun t => r ^ 2 * G 1 (r * t)) volume ∧ ∫ (t : ℝ), (fun t => r ^ 2 * G 1 (r * t)) t = r * ∫ (t : ℝ), G 1 t
  refine ⟨(gi.comp_mul_left' z).const_mul _,?_⟩
  --> ⊢ ∫ (t : ℝ), (fun t => r ^ 2 * G 1 (r * t)) t = r * ∫ (t : ℝ), G 1 t
  rw [integral_const_mul,Measure.integral_comp_mul_left,abs_inv,abs_of_nonneg h,smul_eq_mul]
  --> ⊢ r ^ 2 * (r⁻¹ * ∫ (y : ℝ), G 1 y) = r * ∫ (t : ℝ), G 1 t
  field_simp
lemma ga (x : ι → Space) (t : ℝ) : PD fun i j => exp (-(‖x i-x j‖*t)^2) := by
  have h := pe (fun i j => inner ℝ (x i) (x j)*(2*t^2)) (fun i j => by rw [real_inner_comm]) (by
    --> ⊢ PD fun i j => inner ℝ (x i) (x j) * (2 * t ^ 2)
    intro q
    --> q : ι → ℝ  ⊢ 0 ≤ ∑ i, ∑ j, q i * q j * (fun i j => inner ℝ (x i) (x j) * (2 * t ^ 2)) i j
    simp only [← mul_assoc _ _ (2*t^2),← Finset.sum_mul]
    --> ⊢ 0 ≤ (∑ i, ∑ i_1, q i * q i_1 * inner ℝ (x i) (x i_1)) * (2 * t ^ 2)
    refine mul_nonneg ?_ (by positivity)
    --> ⊢ 0 ≤ ∑ i, ∑ i_1, q i * q i_1 * inner ℝ (x i) (x i_1)
    have := real_inner_self_nonneg (x := ∑ i,q i • x i)
    --> this : 0 ≤ inner ℝ (∑ i, q i • x i) (∑ i, q i • x i)
    rw [sum_inner] at this
    --> this : 0 ≤ ∑ i, inner ℝ (q i • x i) (∑ i, q i • x i)
    simpa only [inner_sum,real_inner_smul_left,real_inner_smul_right,mul_assoc,mul_left_comm] using this) (fun i => -‖x i‖^2*t^2)
  --> h : PD fun i j => rexp (-‖x i‖ ^ 2 * t ^ 2 + -‖x j‖ ^ 2 * t ^ 2 + inner ℝ (x i) (x j) * (2 * t ^ 2))
  convert h using 3
  --> x✝¹ x✝ : ι
  --> ⊢ rexp (-(‖x x✝¹ - x x✝‖ * t) ^ 2) = rexp (-‖x x✝¹‖ ^ 2 * t ^ 2 + -‖x x✝‖ ^ 2 * t ^ 2 + inner ℝ (x x✝¹) (x x✝) * (2 * t ^ 2))
  rw [mul_pow,norm_sub_sq_real]; /-> ⊢ rexp (-((‖x x✝¹‖ ^ 2 - 2 * inner ℝ (x x✝¹) (x x✝) + ‖x x✝‖ ^ 2) * t ^ 2)) = … -/ ring
lemma cn (x : ι → Space) (q : ι → ℝ) (h : ∑ i,q i=0) : ∑ i,∑ j,q i*q j*‖x i-x j‖  ≤  0 := by
  have p : 0<∫ t,G 1 t := by
    rw [integral_pos_iff_support_of_nonneg gn gi]
    --> ⊢ 0 < volume (Function.support (G 1))
    refine lt_of_lt_of_le (by simp) (measure_mono (s := Set.Ioi 0) fun t (ht : 0<t) => ?_)
    --> t : ℝ;  ht : 0 < t  ⊢ t ∈ Function.support (G 1)
    exact (div_pos (by simp; positivity) (by positivity)).ne'
  have I (i j) := (gs _ (norm_nonneg (x i-x j))).1.const_mul (q i*q j)
  --> I : ∀ (i j : ι), Integrable (fun x_1 => q i * q j * G ‖x i - x j‖ x_1) volume
  have n : ∫ t,∑ i,∑ j,q i*q j*G ‖x i-x j‖ t  ≤  0 := by
    refine integral_nonpos fun t => ?_
    --> t : ℝ  ⊢ ∑ i, ∑ j, q i * q j * G ‖x i - x j‖ t ≤ 0 t
    simp only [G,← mul_div_assoc,← Finset.sum_div,mul_sub,mul_one,Finset.sum_sub_distrib,← Finset.sum_mul_sum,h]
    --> ⊢ (0 * 0 - ∑ x_1, ∑ x_2, q x_1 * q x_2 * rexp (-(‖x x_1 - x x_2‖ * t) ^ 2)) / t ^ 2 ≤ 0 t
    exact div_nonpos_of_nonpos_of_nonneg (by linarith [ga x t q]) (sq_nonneg t)
  rw [integral_finset_sum _ fun i _ => integrable_finset_sum _ fun j _ => I i j] at n
  --> n : ∑ i, ∫ (a : ℝ), ∑ i_1, q i * q i_1 * G ‖x i - x i_1‖ a ≤ 0
  simp only [fun i => integral_finset_sum Finset.univ fun j _ => I i j,integral_const_mul,fun y : Space => (gs _ (norm_nonneg y)).2,← mul_assoc,← Finset.sum_mul] at n
  --> n : (∑ i, ∑ i_1, q i * q i_1 * ‖x i - x i_1‖) * ∫ (t : ℝ), G 1 t ≤ 0
  nlinarith
lemma la (x : ι → Space) (s : ℝ) (hs : 0 ≤ s) : PD fun i j => exp (-s*‖x i-x j‖) := by
  have h := pe (fun i j => (‖x i‖+‖x j‖-‖x i-x j‖)*s) (fun i j => by rw [norm_sub_rev,add_comm]) (by
    --> ⊢ PD fun i j => (‖x i‖ + ‖x j‖ - ‖x i - x j‖) * s
    intro q
    --> q : ι → ℝ  ⊢ 0 ≤ ∑ i, ∑ j, q i * q j * (fun i j => (‖x i‖ + ‖x j‖ - ‖x i - x j‖) * s) i j
    simp only [← mul_assoc,← Finset.sum_mul]
    --> ⊢ 0 ≤ (∑ i, ∑ i_1, q i * q i_1 * (‖x i‖ + ‖x i_1‖ - ‖x i - x i_1‖)) * s
    refine mul_nonneg ?_ hs
    --> ⊢ 0 ≤ ∑ i, ∑ i_1, q i * q i_1 * (‖x i‖ + ‖x i_1‖ - ‖x i - x i_1‖)
    have := cn (fun o : Option ι => o.elim 0 x) (fun o => o.elim (-∑ i,q i) q) (by simp)
    --> this : ∑ i, ∑ j, i.elim (-∑ i, q i) q * j.elim (-∑ i, q i) q * ‖i.elim 0 x - j.elim 0 x‖ ≤ 0
    simp [Finset.sum_add_distrib] at this
    --> this : ∑ i, ∑ i_1, q i * q i_1 * ‖x i - x i_1‖ ≤ ∑ x_1, (∑ i, q i) * q x_1 * ‖x x_1‖ + ∑ i, (q i * ∑ i, q i) * ‖x i‖
    simp only [mul_add,mul_sub,Finset.sum_add_distrib,Finset.sum_sub_distrib]
    --> ⊢ 0 ≤ ∑ x_1, ∑ x_2, q x_1 * q x_2 * ‖x x_1‖ + ∑ x_1, ∑ x_2, q x_1 * q x_2 * ‖x x_2‖ - ∑ x_1, ∑ x_2, q x_1 * q x_2 * ‖x x_1 - x x_2‖
    simp only [mul_assoc,← Finset.mul_sum,← Finset.sum_mul] at this ⊢
    --> this : ∑ x_1, q x_1 * ∑ i, q i * ‖x x_1 - x i‖ ≤ (∑ i, q i) * ∑ i, q i * ‖x i‖ + ∑ x_1, q x_1 * ((∑ i, q i) * ‖x x_1‖)
    --> ⊢ 0 ≤ ∑ x_1, q x_1 * ((∑ i, q i) * ‖x x_1‖) + (∑ i, q i) * ∑ i, q i * ‖x i‖ - ∑ x_1, q x_1 * ∑ i, q i * ‖x x_1 - x i‖
    linarith) (fun i => -s*‖x i‖)
  --> h : PD fun i j => rexp (-s * ‖x i‖ + -s * ‖x j‖ + (‖x i‖ + ‖x j‖ - ‖x i - x j‖) * s)
  convert h using 3
  --> x✝¹ x✝ : ι
  --> ⊢ rexp (-s * ‖x x✝¹ - x x✝‖) = rexp (-s * ‖x x✝¹‖ + -s * ‖x x✝‖ + (‖x x✝¹‖ + ‖x x✝‖ - ‖x x✝¹ - x x✝‖) * s)
  ring
def F (r : ℝ) := ∫ s in (0:ℝ)..0.041,exp (-s*r)
lemma fp (x : ι → Space) : PD fun i j => F ‖x i-x j‖ := by
  intro q
  --> q : ι → ℝ  ⊢ 0 ≤ ∑ i, ∑ j, q i * q j * (fun i j => F ‖x i - x j‖) i j
  simp only [F,← intervalIntegral.integral_const_mul]
  --> ⊢ 0 ≤ ∑ x_1, ∑ j, ∫ (x_2 : ℝ) in 0..41e-3, q x_1 * q j * rexp (-x_2 * ‖x x_1 - x j‖)
  rw [← Fintype.sum_prod_type',← intervalIntegral.integral_finset_sum fun _ _ => Continuous.intervalIntegrable (by fun_prop) _ _]
  --> ⊢ 0 ≤ ∫ (x_1 : ℝ) in 0..41e-3, ∑ i, q i.1 * q i.2 * rexp (-x_1 * ‖x i.1 - x i.2‖)
  refine intervalIntegral.integral_nonneg (by norm_num) fun s h => ?_
  --> s : ℝ;  h : s ∈ Set.Icc 0 41e-3  ⊢ 0 ≤ ∑ i, q i.1 * q i.2 * rexp (-s * ‖x i.1 - x i.2‖)
  rw [Fintype.sum_prod_type]; /-> ⊢ 0 ≤ ∑ x_1, ∑ y, q (x_1, y).1 * q (x_1, y).2 * rexp (-s * ‖x (x_1, y).1 - x (x_1, y).2‖) -/ exact la x s h.1 q
end
lemma f0 : F 0=0.041 := by simp [F]
lemma fe {r : ℝ} (h : r≠0) : F r=(1-exp (-0.041*r))/r := by
  simp only [F,neg_mul_comm]
  --> ⊢ ∫ (s : ℝ) in 0..41e-3, rexp (s * -r) = (1 - rexp (41e-3 * -r)) / r
  rw [intervalIntegral.integral_comp_mul_right exp (neg_ne_zero.2 h)]
  --> ⊢ (-r)⁻¹ • ∫ (x : ℝ) in 0 * -r..41e-3 * -r, rexp x = (1 - rexp (41e-3 * -r)) / r
  simp; /-> ⊢ -(r⁻¹ * (rexp (-(41e-3 * r)) - 1)) = (1 - rexp (-(41e-3 * r))) / r -/ ring
lemma fn (r) : 0 ≤ F r := intervalIntegral.integral_nonneg (by norm_num) fun _ _ => (exp_pos _).le
lemma fl (r) (h : 0 ≤ r) : F r ≤ 0.041 := by
  rcases h.eq_or_lt with rfl|h
  --> h : 0 ≤ 0  ⊢ F 0 ≤ 41e-3
  · exact f0.le
  --> h : 0 < r
  rw [fe h.ne',div_le_iff₀ h]; /-> ⊢ 1 - rexp (-41e-3 * r) ≤ 41e-3 * r -/ linarith [add_one_le_exp (-0.041*r)]
def Z : Fin 5 → ℝ := ![5,7,5,1,1]
def R (i : Fin 5) : Space := (nuclei.get i).2
lemma nu : nuclei=[(5,R 0),(7,R 1),(5,R 2),(1,R 3),(1,R 4)] := rfl
def v (r : ℝ) := exp (-0.041*r)/r
lemma ve {x y : Space} (h : x≠y) : v ‖x-y‖=1/‖x-y‖-F ‖x-y‖ := by
  rw [fe (by simpa [sub_eq_zero]),v]; /-> ⊢ rexp (-41e-3 * ‖x - y‖) / ‖x - y‖ = 1 / ‖x - y‖ - (1 - rexp (-41e-3 * ‖x - y‖)) / ‖x - y‖ -/ ring
lemma rn (i j) (h : i≠j) : R i≠R j := by
  intro e
  --> e : R i = R j  ⊢ False
  have := congrArg (fun x : Space => x 2) e
  --> this : (R i).ofLp 2 = (R j).ofLp 2
  fin_cases i <;> fin_cases j <;> first | exact h rfl | (simp [R,nuclei] at this <;> norm_num at this)
def C := screenedRepulsion F nuclei
lemma cb (h : Facts) : C ≤ 4.93352602 := by
  unfold Facts at h
  --> h : 35 * Numerics.ff √(7057602 / 1000000) + 25 * Numerics.ff √(33115118 / 1000000) + 35 * Numerics.ff √(9680390 / 1000000) + 5 * Numerics.ff √(47950891 / 1000000) + 7 * Numerics.ff √(20260117 / 1000000) + 5 * Numerics.ff √(4135309 / 1000000) + 5 * Numerics.ff √(46297922 / 1000000) + 7 * Numerics.ff √(18143642 / 1000000) + 5 * Numerics.ff √(4647496 / 1000000) + 1 * Numerics.ff √(14496089 / 1000000) ≤ 4.93352602 ∧ True
  norm_num [Numerics.ff,-Real.sqrt_div,-Real.sqrt_div'] at h
  simp [C,screenedRepulsion,nuclei,EuclideanSpace.norm_eq,Fin.sum_univ_three]
  repeat rw [fe (Real.sqrt_ne_zero'.2 (by norm_num))]
  norm_num [-Real.sqrt_div,-Real.sqrt_div']
  linarith
abbrev X := Fin 18 → Space
def A := molecule 18 9 nuclei
def B := screened v 18 9 nuclei
def W (x : X) := (∑ i,∑ a,Z a*F ‖x i-R a‖)-(∑ i,∑ j ∈ Finset.Iio i,F ‖x i-x j‖)-C
lemma wl (h : Facts) (x) : -11.20652602 ≤ W x := by
  have a : 0 ≤ ∑ i,∑ a,Z a*F ‖x i-R a‖ := Finset.sum_nonneg fun i _ => Finset.sum_nonneg fun a _ => mul_nonneg (by fin_cases a <;> simp [Z]) (fn _)
  have b : ∑ i,∑ j ∈ Finset.Iio i,F ‖x i-x j‖  ≤  6.273 := by
    refine (Finset.sum_le_sum fun i _ => Finset.sum_le_sum fun j _ => fl _ (norm_nonneg _)).trans ?_
    --> ⊢ ∑ i, ∑ i < i, 41e-3 ≤ 6.273
    simp only [Finset.sum_const,Fin.card_Iio]; /-> ⊢ ∑ x, ↑x • 41e-3 ≤ 6.273 -/ norm_num [Fin.sum_univ_succ]
  unfold W; /-> ⊢ -11.20652602 ≤ ∑ i, ∑ a, Z a * F ‖x i - R a‖ - ∑ i, ∑ j < i, F ‖x i - x j‖ - C -/ linarith [cb h]
lemma tri {n} (x : Fin n → Space) : ∑ i,∑ j,F ‖x i-x j‖=2*(∑ i,∑ j ∈ Finset.Iio i,F ‖x i-x j‖)+n*0.041 := by
  have e (i j) : F ‖x i-x j‖=(if j < i then F ‖x i-x j‖ else 0)+(if i<j then F ‖x j-x i‖ else 0)+(if i=j then 0.041 else 0) := by
    rcases lt_trichotomy i j with h|h|h
    --> h : i < j
    · simp [h,h.ne,h.not_gt,norm_sub_rev]
    --> h : i = j
    · simp [h,f0]
    --> h : j < i
    · simp [h,h.ne',h.not_gt]
  rw [Finset.sum_congr rfl fun i _ => Finset.sum_congr rfl fun j _ => e i j]
  --> ⊢ ∑ i, ∑ j, (((if j < i then F ‖x i - x j‖ else 0) + if i < j then F ‖x j - x i‖ else 0) + if i = j then 41e-3 else 0) = …
  simp only [Finset.sum_add_distrib]
  --> ⊢ (((∑ x_1, ∑ x_2, if x_2 < x_1 then F ‖x x_1 - x x_2‖ else 0) + ∑ x_1, ∑ x_2, if x_1 < x_2 then F ‖x x_2 - x x_1‖ else 0) + ∑ x, ∑ x_1, if x = x_1 then 41e-3 else 0) = …
  rw [Finset.sum_comm (f := fun i j => if i<j then F ‖x j-x i‖ else 0)]
  --> ⊢ ((… + ∑ y, ∑ x_1, if x_1 < y then F ‖x y - x x_1‖ else 0) + …) = …
  simp only [Finset.sum_ite_eq]
  --> ⊢ ((… + ∑ x_1, ∑ x_2, if x_2 < x_1 then F ‖x x_1 - x x_2‖ else 0) + ∑ x, if x ∈ Finset.univ then 41e-3 else 0) = …
  simp [← Finset.sum_filter,Finset.filter_gt_eq_Iio,two_mul]
lemma wu (x) : W x ≤ 2.4395 := by
  have h := fp (Sum.elim x R) (Sum.elim (fun _ => -1) Z)
  --> h : 0 ≤ ∑ i, ∑ j, Sum.elim (fun x => -1) Z i * Sum.elim (fun x => -1) Z j * (fun i j => F ‖Sum.elim x R i - Sum.elim x R j‖) i j
  have c : ∑ a,∑ b,Z a*Z b*F ‖R a-R b‖=2*C+101*0.041 := by
    simp [C,nu,screenedRepulsion,Fin.sum_univ_five,Z,f0,norm_sub_rev]; ring
  have d : ∑ a,∑ i,Z a*F ‖R a-x i‖=∑ i,∑ a,Z a*F ‖x i-R a‖ := by
    rw [Finset.sum_comm]; /-> ⊢ ∑ y, ∑ x_1, Z x_1 * F ‖R x_1 - x y‖ = ∑ i, ∑ a, Z a * F ‖x i - R a‖ -/ simp only [norm_sub_rev]
  simp only [Fintype.sum_sum_type,Sum.elim_inl,Sum.elim_inr,Finset.sum_add_distrib,neg_mul,mul_neg,one_mul,mul_one,neg_neg,Finset.sum_neg_distrib,c,d,tri] at h
  --> h : 0 ≤ -(-(2 * ∑ i, ∑ j < i, F ‖x i - x j‖ + ↑18 * 41e-3) + ∑ i, ∑ a, Z a * F ‖x i - R a‖) + (-∑ x_1, ∑ x_2, Z x_2 * F ‖x x_1 - R x_2‖ + (2 * C + 101 * 41e-3))
  push_cast at h
  --> h : 0 ≤ -(-(2 * ∑ i, ∑ j < i, F ‖x i - x j‖ + 18 * 41e-3) + ∑ i, ∑ a, Z a * F ‖x i - R a‖) + …
  unfold W; /-> ⊢ ∑ i, ∑ a, Z a * F ‖x i - R a‖ - ∑ i, ∑ j < i, F ‖x i - x j‖ - C ≤ 2.4395 -/ linarith
lemma nul (l : X →ₗ[ℝ] Space) (h : Function.Surjective l) (y) : ∀ᵐ x, l x≠y :=
  (ae_comp_linearMap_mem_iff l volume volume h (measurableSet_singleton y).compl).2 (by simp [ae_iff])
lemma we : ∀ᵐ x, B.potential x=A.potential x+W x := by
  have a : ∀ᵐ x : X,∀ i a,x i≠R a := by
    simp only [ae_all_iff]
    --> ⊢ ∀ (i : Fin 18) (i_1 : Fin 5), ∀ᵐ (a : X), a i ≠ R i_1
    exact fun i a => nul (LinearMap.proj i) (fun y => ⟨fun _ => y,rfl⟩) _
  have b : ∀ᵐ x : X,∀ i j,j < i → x i-x j≠0 := by
    simp only [ae_all_iff]
    --> ⊢ ∀ (i i_1 : Fin 18), i_1 < i → ∀ᵐ (a : X), a i - a i_1 ≠ 0
    exact fun i j h => nul ((LinearMap.proj i : X →ₗ[ℝ] Space)-LinearMap.proj j) (fun y => ⟨Pi.single i y,by simp [h.ne]⟩) _
  filter_upwards [a,b] with x a b
  --> x : Fin 18 → Space;  a : ∀ (i : Fin 18) (a : Fin 5), x i ≠ R a
  --> b : ∀ (i j : Fin 18), j < i → x i - x j ≠ 0
  have c : screenedRepulsion v nuclei=nuclearRepulsion nuclei-C := by
    simp [C,nu,screenedRepulsion,nuclearRepulsion,fun i j h => ve (rn i j h)]; ring
  have d (i) : (nuclei.map fun n => n.1*v ‖x i-n.2‖).sum=(nuclei.map fun n => n.1/‖x i-n.2‖).sum-∑ a,Z a*F ‖x i-R a‖ := by
    simp [nu,fun k => ve (a i k),Z,Fin.sum_univ_five]; /-> ⊢ 5 * (‖x i - R 0‖⁻¹ - F ‖x i - R 0‖) + (7 * (‖x i - R 1‖⁻¹ - F ‖x i - R 1‖) + (5 * (‖x i - R 2‖⁻¹ - F ‖x i - R 2‖) + (‖x i - R 3‖⁻¹ - F ‖x i - R 3‖ + (‖x i - R 4‖⁻¹ - F ‖x i - R 4‖)))) = 5 / ‖x i - R 0‖ + (7 / ‖x i - R 1‖ + (5 / ‖x i - R 2‖ + (‖x i - R 3‖⁻¹ + ‖x i - R 4‖⁻¹))) - (5 * F ‖x i - R 0‖ + 7 * F ‖x i - R 1‖ + 5 * F ‖x i - R 2‖ + F ‖x i - R 3‖ + F ‖x i - R 4‖) -/ ring
  have e (i) := Finset.sum_congr rfl fun j h => ve (sub_ne_zero.1 (b i j (Finset.mem_Iio.1 h)))
  --> e : ∀ (i : Fin 18), ∑ j < i, v ‖x i - x j‖ = ∑ j < i, (1 / ‖x i - x j‖ - F ‖x i - x j‖)
  simp only [A,B,screened,molecule,coulomb,W,c,d,e,Finset.sum_sub_distrib]; /-> ⊢ nuclearRepulsion nuclei - C + (∑ x_1, ∑ x_2 < x_1, 1 / ‖x x_1 - x x_2‖ - ∑ x_1, ∑ x_2 < x_1, F ‖x x_1 - x x_2‖ - (∑ x_1, (List.map (fun n => n.1 / ‖x x_1 - n.2‖) nuclei).sum - ∑ x_1, ∑ a, Z a * F ‖x x_1 - R a‖)) = ∑ x_1, ∑ j < x_1, 1 / ‖x x_1 - x j‖ - ∑ x_1, (List.map (fun n => n.1 / ‖x x_1 - n.2‖) nuclei).sum + nuclearRepulsion nuclei + (∑ x_1, ∑ a, Z a * F ‖x x_1 - R a‖ - ∑ i, ∑ j < i, F ‖x i - x j‖ - C) -/ ring
lemma en (h : Facts) (p) (s : A.IsState p) : A.energy p ≤ B.energy p+11.20652602 ∧ B.energy p ≤ A.energy p+2.4395 := by
  have n := s.2.2.2
  --> n : ∫ (x : Fin 18 → Space), p x ^ 2 = 1
  have i := integrable_of_integral_eq_one n
  --> i : Integrable (fun x => p x ^ 2) volume
  have c : Continuous F := by unfold F; /-> ⊢ Continuous fun r => ∫ (s : ℝ) in 0..41e-3, rexp (-s * r) -/ fun_prop
  have j : Integrable fun x => W x*p x^2 := i.bdd_mul (c := 20) (Continuous.aestronglyMeasurable (by unfold W; fun_prop)) (.of_forall fun x => abs_le.2 ⟨by linarith [wl h x],by linarith [wu x]⟩)
  have l := integral_mono (i.const_mul _) j fun x => mul_le_mul_of_nonneg_right (wl h x) (sq_nonneg _)
  --> l : ∫ (x : Fin 18 → Space), -11.20652602 * p x ^ 2 ≤ ∫ (x : Fin 18 → Space), W x * p x ^ 2
  have u := integral_mono j (i.const_mul _) fun x => mul_le_mul_of_nonneg_right (wu x) (sq_nonneg _)
  --> u : ∫ (x : X), W x * p x ^ 2 ≤ ∫ (x : X), 2.4395 * p x ^ 2
  rw [integral_const_mul,n] at l u
  --> l : -11.20652602 * 1 ≤ ∫ (x : Fin 18 → Space), W x * p x ^ 2
  --> u : ∫ (x : X), W x * p x ^ 2 ≤ 2.4395 * 1
  have e : B.energy p=∫ x,(kinetic A.mass p x+A.potential x*p x^2)+W x*p x^2 := by
    apply integral_congr_ae
    --> ⊢ (fun a => kinetic B.mass p a + B.potential a * p a ^ 2) =ᵐ[volume] fun a => kinetic A.mass p a + A.potential a * p a ^ 2 + W a * p a ^ 2
    filter_upwards [we] with x e
    --> x : Fin 18 → Space;  e : B.potential x = A.potential x + W x
    --> ⊢ kinetic B.mass p x + B.potential x * p x ^ 2 = kinetic A.mass p x + A.potential x * p x ^ 2 + W x * p x ^ 2
    rw [e,show B.mass=A.mass from rfl]; /-> ⊢ kinetic A.mass p x + (A.potential x + W x) * p x ^ 2 = … -/ ring
  rw [e,Particles.energy]
  --> ⊢ ∫ (x : Fin 18 → Space), kinetic A.mass p x + A.potential x * p x ^ 2 ≤ (∫ (x : Fin 18 → Space), kinetic A.mass p x + A.potential x * p x ^ 2 + W x * p x ^ 2) + 11.20652602 ∧ ∫ (x : Fin 18 → Space), kinetic A.mass p x + A.potential x * p x ^ 2 + W x * p x ^ 2 ≤ (∫ (x : Fin 18 → Space), kinetic A.mass p x + A.potential x * p x ^ 2) + 2.4395
  by_cases k : Integrable fun x => kinetic A.mass p x+A.potential x*p x^2
  --> k : Integrable (fun x => kinetic A.mass p x + A.potential x * p x ^ 2) volume
  · rw [integral_add k j]; /-> ⊢ … ≤ ((∫ (a : Fin 18 → Space), kinetic A.mass p a + A.potential a * p a ^ 2) + ∫ (a : Fin 18 → Space), W a * p a ^ 2) + 11.20652602 ∧ (∫ (a : Fin 18 → Space), kinetic A.mass p a + A.potential a * p a ^ 2) + ∫ (a : Fin 18 → Space), W a * p a ^ 2 ≤ … -/ constructor <;> linarith
  --> k : ¬Integrable (fun x => kinetic A.mass p x + A.potential x * p x ^ 2) volume
  · rw [integral_undef k,integral_undef (mt (integrable_add_iff_integrable_left' j).1 k)]; /-> ⊢ 0 ≤ 0 + 11.20652602 ∧ 0 ≤ 0 + 2.4395 -/ norm_num
lemma infs {α} (S : Set α) (f g : α → ℝ) (a b : ℝ) (ha : 0 ≤ a) (h : ∀ p∈S,f p ≤ g p+a ∧ g p ≤ f p+b) : sInf (f '' S) ≤ sInf (g '' S)+a := by
  rcases S.eq_empty_or_nonempty with rfl|n
  --> h : ∀ p ∈ ∅, f p ≤ g p + a ∧ g p ≤ f p + b  ⊢ sInf (f '' ∅) ≤ sInf (g '' ∅) + a
  · simpa
  --> n : S.Nonempty
  by_cases k : BddBelow (f '' S)
  --> k : BddBelow (f '' S)
  · rw [← sub_le_iff_le_add]
    --> ⊢ sInf (f '' S) - a ≤ sInf (g '' S)
    apply le_csInf (n.image _)
    --> ⊢ ∀ b ∈ g '' S, sInf (f '' S) - a ≤ b
    rintro _ ⟨p,s,rfl⟩
    --> p : α;  s : p ∈ S  ⊢ sInf (f '' S) - a ≤ g p
    linarith [csInf_le k ⟨p,s,rfl⟩,(h p s).1]
  --> k : ¬BddBelow (f '' S)
  · have l : ¬BddBelow (g '' S) := by
      rintro ⟨c,H⟩
      --> c : ℝ;  H : c ∈ lowerBounds (g '' S)  ⊢ False
      refine k ⟨c-b,?_⟩
      --> ⊢ c - b ∈ lowerBounds (f '' S)
      rintro _ ⟨p,s,rfl⟩
      --> p : α;  s : p ∈ S  ⊢ c - b ≤ f p
      linarith [H ⟨p,s,rfl⟩,(h p s).2]
    simpa [Real.sInf_of_not_bddBelow k,Real.sInf_of_not_bddBelow l]
theorem main : Facts → Claim (-11.20652602) ∧ ¬Claim (2.43950001) := by
  intro h
  --> h : Facts
  have a : A.groundEnergy ≤ B.groundEnergy+11.20652602 := infs {p | A.IsState p} _ _ _ _ (by norm_num) (en h)
  have b : B.groundEnergy ≤ A.groundEnergy+2.4395 := infs {p | A.IsState p} _ _ _ _ (by norm_num) fun p s => (en h p s).symm
  have e : quantity=B.groundEnergy-A.groundEnergy := rfl
  simp only [Claim,e,not_le]; /-> ⊢ -11.20652602 ≤ B.groundEnergy - A.groundEnergy ∧ B.groundEnergy - A.groundEnergy < 2.43950001 -/ constructor <;> linarith
```
